# Energy of the molecule BeLiH (SMILES [Li][BeH]) with one Li–Be bond stretched to about 1.3 times its length: bounds proved in Lean

## Problem

I want rigorous lower and upper bounds on the ground-state energy of the molecule BeLiH (SMILES [Li][BeH]) with one Li–Be bond stretched to about 1.3 times its length, in hartree. It has 8 electrons, whose total spin is free. The Hamiltonian is the nonrelativistic Coulomb one, with fixed point nuclei, and the energy includes their repulsion. The Lean file below gives their positions in bohr.

## Result

The exact value is between -51.7356 and 3.9394.

## The claim in Lean 4

```lean
import Mathlib

open MeasureTheory

abbrev Space := EuclideanSpace ℝ (Fin 3)

/-- `N` quantum particles: their masses, their potential energy, and a condition on their wave function. -/
structure Particles (N : ℕ) where
  mass : Fin N → ℝ
  potential : (Fin N → Space) → ℝ
  Allowed : ((Fin N → Space) → ℝ) → Prop

def Particles.IsState {N : ℕ} (S : Particles N) (ψ : (Fin N → Space) → ℝ) : Prop :=
  ContDiff ℝ (⊤ : ℕ∞) ψ ∧ HasCompactSupport ψ ∧ S.Allowed ψ ∧ ∫ x, ψ x ^ 2 = 1

noncomputable def kinetic {N : ℕ} (mass : Fin N → ℝ) (ψ : (Fin N → Space) → ℝ)
    (x : Fin N → Space) : ℝ :=
  ∑ i, ∑ k, fderiv ℝ ψ x (Pi.single i (EuclideanSpace.single k 1)) ^ 2 / (2 * mass i)

noncomputable def Particles.energy {N : ℕ} (S : Particles N) (ψ : (Fin N → Space) → ℝ) : ℝ :=
  ∫ x, (kinetic S.mass ψ x + S.potential x * ψ x ^ 2)

noncomputable def Particles.groundEnergy {N : ℕ} (S : Particles N) : ℝ :=
  sInf (S.energy '' {ψ | S.IsState ψ})

/-- The Pauli principle for electrons, of which the first `up` have spin up and the rest spin down. -/
def Pauli {N : ℕ} (up : ℕ) (ψ : (Fin N → Space) → ℝ) : Prop :=
  ∀ i j : Fin N, i ≠ j → (i.val < up ↔ j.val < up) → ∀ x, ψ (x ∘ Equiv.swap i j) = -ψ x

/-- The Coulomb energy of electrons at `x`, among nuclei given as (charge, position). -/
noncomputable def coulomb {N : ℕ} (nuclei : List (ℝ × Space)) (x : Fin N → Space) : ℝ :=
  ∑ i, ((∑ j ∈ Finset.Iio i, 1 / ‖x i - x j‖) - (nuclei.map fun n => n.1 / ‖x i - n.2‖).sum)

/-- The Coulomb repulsion of the nuclei, with each pair counted once. -/
noncomputable def nuclearRepulsion : List (ℝ × Space) → ℝ
  | [] => 0
  | n :: rest => (rest.map fun m => n.1 * m.1 / ‖n.2 - m.2‖).sum + nuclearRepulsion rest

/-- `N` electrons, `up` of them with spin up, among fixed nuclei. -/
noncomputable def molecule (N up : ℕ) (nuclei : List (ℝ × Space)) : Particles N where
  mass _ := 1
  potential x := coulomb nuclei x + nuclearRepulsion nuclei
  Allowed := Pauli up

/-- The same particles, with a further condition on their wave function. -/
def Particles.restrict {N : ℕ} (S : Particles N) (P : ((Fin N → Space) → ℝ) → Prop) : Particles N :=
  { S with Allowed := fun ψ => S.Allowed ψ ∧ P ψ }

/-- The same particles, with `V` added to their potential energy. -/
def Particles.perturb {N : ℕ} (S : Particles N) (V : (Fin N → Space) → ℝ) : Particles N :=
  { S with potential := fun x => S.potential x + V x }

/-- The energy levels, by the min-max principle. They are counted from 0, with multiplicity. -/
noncomputable def Particles.level {N : ℕ} (S : Particles N) (k : ℕ) : ℝ :=
  sInf {E | ∃ ψ : Fin (k + 1) → (Fin N → Space) → ℝ, ∀ c : Fin (k + 1) → ℝ, ∑ a, c a ^ 2 = 1 →
    S.IsState (∑ a, c a • ψ a) ∧ S.energy (∑ a, c a • ψ a) ≤ E}

noncomputable def mean {N : ℕ} (f ψ : (Fin N → Space) → ℝ) : ℝ :=
  ∫ x, f x * ψ x ^ 2

/-- The value of `A` in the ground state, or its least value if there are several: the lower limit of
`A ψ` as the energy of `ψ` tends to the lowest. -/
noncomputable def Particles.groundValue {N : ℕ} (S : Particles N) (A : ((Fin N → Space) → ℝ) → ℝ) : ℝ :=
  sSup {a | ∃ ε > 0, ∀ ψ, S.IsState ψ → S.energy ψ ≤ S.groundEnergy + ε → a ≤ A ψ}

noncomputable def nuclei : List (ℝ × Space) :=
  [(3, !₂[0, 0, 4.021]), (4, !₂[0, 0, -1.899]), (1, !₂[0, 0, -4.465])]

noncomputable def quantity : ℝ :=
  (molecule 8 4 nuclei).groundEnergy

def Claim (bound : ℝ) : Prop :=
  bound ≤ quantity
```

## Numerical facts

These assertions were checked in ball arithmetic. The proof assumes them, as the proposition `Facts` about exact real numbers, with their definitions in the namespace `Numerics`. A body of `...` stands for an array in the certificate.

```python
def SL(i:Nat)->Real: ...
def SH(i:Nat)->Real: ...
def ff(z:Real,a:Real,b:Real,m:Nat,s:Real)->Real:
    return z/(1+s*(a+(b*s)**m))
def en(z:Real,a:Real,b:Real,m:Nat,l:Real,h:Real)->Real:
    return ff(z,a,b,m,l)*(a+(b*h)**m)+ff(z,a,b,m,l)**2*(a+(real(m)+1)*(b*h)**m)/(2*z)
def uu(s:Real)->Real:
    return sqrt(0.5436/(s**2+0.5436**2))
def gr(i:Nat)->Real:
    return real(i)/5000
def ix(d:Nat,i:Nat)->Nat:
    return d-(i+1) if i<d else i-d
assert all(en(3,0.2412,0.2511,7,gr(i),gr(i+1))<=SL(i) and SL(i+1)<=SL(i) for i in range(500000))
assert 0.12*3<=SL(500000)
assert all(en(1,0.9675,1.1352,11,gr(i),gr(i+1))<=SH(i) and SH(i+1)<=SH(i) for i in range(500000))
assert 0.12*1<=SH(500000)
assert all(en(4,0.1771,0.6821,3,gr(i),gr(i+1))+SL(ix(29600,i))+SH(ix(12830,i))+(ff(3,0.2412,0.2511,7,gr(ix(29600,i)))+ff(4,0.1771,0.6821,3,gr(i))+ff(1,0.9675,1.1352,11,gr(ix(12830,i))))**2/2-3.587*uu(gr(i+1))+uu(gr(i))**2/2<=6.1552 for i in range(500000))
assert 0.48+SL(400000)+SH(400000)+(ff(3,0.2412,0.2511,7,gr(400000))+ff(4,0.1771,0.6821,3,gr(400000))+ff(1,0.9675,1.1352,11,gr(400000)))**2/2+uu(gr(400000))**2/2<=6.1552
```

The certificate's arrays, by value or by size: SL: 500001; SH: 500001.

## Proof

Comments that start with `-->` or `/->` are Lean's own output: what is new in the first goal and its hypotheses before the next tactic, apart from very long entries. In them, … is a subterm that hasn't changed since that goal or hypothesis was last shown.

```lean
noncomputable section
open Numerics
structure Pa where
 (z a b : ℝ)
 m : ℕ
 hz : 0<z
 ha : 0<a
 hb : 0<b
 hm : m≤20
def Pa.f (p:Pa) := ff p.z p.a p.b p.m
def Pa.e (p:Pa) := en p.z p.a p.b p.m
def Pa.d (p:Pa) (s:ℝ) := p.f s^2*(p.a+(p.m+1)*(p.b*s)^p.m)/p.z
macro "pp" p:term : tactic => `(tactic|(have := Pa.hz $p; have := Pa.ha $p; have := Pa.hb $p))
lemma fp (p:Pa) {s} (h:0≤ s) : 0≤p.f s := by
 pp p; unfold Pa.f ff; /-> this✝² : 0 < p.z;  this✝¹ : 0 < p.a;  this✝ : 0 < p.b  ⊢ 0 ≤ p.z / (1 + s * (p.a + (p.b * s) ^ p.m)) -/ positivity
lemma fm (p:Pa) {l s} (h:0≤l) (k:l≤ s) : p.f s≤p.f l := by
 pp p; have := h.trans k; unfold Pa.f ff; /-> this✝² : 0 < p.z;  this✝¹ : 0 < p.a;  this✝ : 0 < p.b;  this : 0 ≤ s  ⊢ p.z / (1 + s * (p.a + (p.b * s) ^ p.m)) ≤ p.z / (1 + l * (p.a + (p.b * l) ^ p.m)) -/ gcongr
lemma enm (p:Pa) {l s r} (h:0≤l) (k:l≤ s) (j:s≤r) : p.e s s≤p.e l r := by
 pp p; have a := h.trans k; have b := fp p h; have c := fp p a; have d := fm p h k
 --> this✝² : 0 < p.z;  this✝¹ : 0 < p.a;  this✝ : 0 < p.b;  a : 0 ≤ s;  b : 0 ≤ p.f l;  c : 0 ≤ p.f s
 --> d : p.f s ≤ p.f l
 unfold Pa.f at *; unfold Pa.e en; /-> b : 0 ≤ ff p.z p.a p.b p.m l;  c : 0 ≤ ff p.z p.a p.b p.m s;  d : ff p.z p.a p.b p.m s ≤ ff p.z p.a p.b p.m l  ⊢ ff p.z p.a p.b p.m s * (p.a + (p.b * s) ^ p.m) + ff p.z p.a p.b p.m s ^ 2 * (p.a + (↑p.m + 1) * (p.b * s) ^ p.m) / (2 * p.z) ≤ ff p.z p.a p.b p.m l * (p.a + (p.b * r) ^ p.m) + ff p.z p.a p.b p.m l ^ 2 * (p.a + (↑p.m + 1) * (p.b * r) ^ p.m) / (2 * p.z) -/ gcongr
lemma tl (p:Pa) {s} (h:100≤ s) : p.e s s≤0.12*p.z := by
 pp p
 --> this✝² : 0 < p.z;  this✝¹ : 0 < p.a;  this✝ : 0 < p.b
 have s0 : 0<s := by linarith
 have m : (p.m:ℝ)≤20 := mod_cast p.hm
 have b : 0≤(p.b*s)^p.m := by positivity
 unfold Pa.e en ff
 --> ⊢ p.z / (1 + s * (p.a + (p.b * s) ^ p.m)) * (p.a + (p.b * s) ^ p.m) + (p.z / (1 + s * (p.a + (p.b * s) ^ p.m))) ^ 2 * (p.a + (↑p.m + 1) * (p.b * s) ^ p.m) / (2 * p.z) ≤ 0.12 * p.z
 generalize (p.b*s)^p.m=q at *
 --> q : ℝ;  b : 0 ≤ q
 --> ⊢ p.z / (1 + s * (p.a + q)) * (p.a + q) + (p.z / (1 + s * (p.a + q))) ^ 2 * (p.a + (↑p.m + 1) * q) / (2 * p.z) ≤ 0.12 * p.z
 calc _ ≤ p.z/(1+100*(p.a+q))*(p.a+q)+(p.z/(1+100*(p.a+q)))^2*(p.a+(20+1)*q)/(2*p.z) := by gcongr
  _ ≤ _ := by field_simp; apply le_of_sub_nonneg; ring_nf; /-> ⊢ 0 ≤ 6 / 25 + p.a * 45 + p.a * q * 4400 + p.a ^ 2 * 2200 + q * 25 + q ^ 2 * 2200 -/ positivity
lemma g0 (i) : 0≤gr i := by unfold gr; positivity
lemma cell {s:ℝ} (h:0≤ s) (k:s<100) : ∃i<500000,gr i≤ s ∧ s<gr (i+1) := by
 have a := Nat.floor_le (show 0≤ s*5000 by positivity)
 --> a : ↑⌊s * 5000⌋₊ ≤ s * 5000
 have b := Nat.lt_floor_add_one (s*5000)
 --> b : s * 5000 < ↑⌊s * 5000⌋₊ + 1
 refine ⟨⌊s*5000⌋₊,(Nat.floor_lt (by positivity)).2 (by push_cast; linarith),?_,?_⟩ <;> unfold gr <;> push_cast <;> linarith
lemma suf (p:Pa) (S:ℕ→ℝ) (h:∀i<500000,p.e (gr i) (gr (i+1))≤S i ∧ S (i+1)≤S i) (t:0.12*p.z≤S 500000) {j s} (hj:j≤500000) (k:gr j≤ s) : p.e s s≤S j := by
 have m (i) (a:j≤ i) : i≤500000 → S i≤S j := by
  induction i,a using Nat.le_induction with
  --> ⊢ j ≤ 500000 → S j ≤ S j
  | base => simp
  --> n : ℕ;  hmn✝ : j ≤ n;  ih : n ≤ 500000 → S n ≤ S j  ⊢ n + 1 ≤ 500000 → S (n + 1) ≤ S j
  | succ n _ ih => exact fun b=>(h n b).2.trans (ih (by omega))
 rcases le_or_gt 100 s with a|a
 --> a : 100 ≤ s
 · exact (tl p a).trans (t.trans (m _ hj le_rfl))
 --> a : s < 100
 obtain ⟨i,a,b,c⟩ := cell ((g0 j).trans k) a
 --> i : ℕ;  a : i < 500000;  b : gr i ≤ s;  c : s < gr (i + 1)
 have : (j:ℝ)<(i+1:ℕ) := by unfold gr at k c; /-> k : ↑j / 5000 ≤ s;  c : s < ↑(i + 1) / 5000 -/ linarith
 exact (enm p (g0 i) b c.le).trans ((h i a).1.trans (m i (Nat.le_of_lt_succ (Nat.cast_lt.1 this)) a.le))
def pL := Pa.mk 3 0.2412 0.2511 7 (by norm_num) (by norm_num) (by norm_num) (by norm_num)
def pB := Pa.mk 4 0.1771 0.6821 3 (by norm_num) (by norm_num) (by norm_num) (by norm_num)
def pH := Pa.mk 1 0.9675 1.1352 11 (by norm_num) (by norm_num) (by norm_num) (by norm_num)
lemma ixl (d:ℕ) {i s r} (a:gr i≤ s) (b:s<gr (i+1)) (c:gr d≤ s+r ∧ s≤r+gr d) : gr (ix d i)≤r := by
 unfold ix gr at *
 --> a : ↑i / 5000 ≤ s;  b : s < ↑(i + 1) / 5000;  c : ↑d / 5000 ≤ s + r ∧ s ≤ r + ↑d / 5000
 --> ⊢ ↑(if i < d then d - (i + 1) else i - d) / 5000 ≤ r
 split_ifs <;> rw [Nat.cast_sub (by omega)] <;> push_cast at * <;> linarith [c.1,c.2]
lemma num (F:Facts) {a b c} (hb:0≤b) (x:gr 29600≤b+a ∧ b≤a+gr 29600) (y:gr 12830≤b+c ∧ b≤c+gr 12830) :
 pL.e a a+pB.e b b+pH.e c c+(pL.f a+pB.f b+pH.f c)^2/2≤ 6.1552+3.587*uu b-uu b^2/2 := by
 have um {l s:ℝ} (h:0≤l) (k:l≤ s) : uu s≤uu l := by unfold uu; /-> ⊢ √(0.5436 / (s ^ 2 + 0.5436 ^ 2)) ≤ √(0.5436 / (l ^ 2 + 0.5436 ^ 2)) -/ gcongr
 have u0 : 0≤uu b := Real.sqrt_nonneg _
 have M {i j k} (h:gr i≤a) (l:gr j≤b) (m:gr k≤c) := pow_le_pow_left₀ (add_nonneg (add_nonneg (fp pL ((g0 _).trans h)) (fp pB hb)) (fp pH ((g0 _).trans m))) (add_le_add_three (fm pL (g0 _) h) (fm pB (g0 _) l) (fm pH (g0 _) m)) 2
 --> M : ∀ {i j k : ℕ}, gr i ≤ a → gr j ≤ b → gr k ≤ c → (pL.f a + pB.f b + pH.f c) ^ 2 ≤ (pL.f (gr i) + pB.f (gr j) + pH.f (gr k)) ^ 2
 obtain ⟨f1,f2,f3,f4,f5,f6⟩ := F
 --> f1 : ∀ i < 500000, en 3 0.2412 0.2511 7 (gr i) (gr (i + 1)) ≤ SL i ∧ SL (i + 1) ≤ SL i
 --> f2 : 0.12 * 3 ≤ SL 500000
 --> f3 : ∀ i < 500000, en 1 0.9675 1.1352 11 (gr i) (gr (i + 1)) ≤ SH i ∧ SH (i + 1) ≤ SH i
 --> f4 : 0.12 * 1 ≤ SH 500000
 --> f5 : ∀ i < 500000, en 4 0.1771 0.6821 3 (gr i) (gr (i + 1)) + SL (ix 29600 i) + SH (ix 12830 i) + (ff 3 0.2412 0.2511 7 (gr (ix 29600 i)) + ff 4 0.1771 0.6821 3 (gr i) + ff 1 0.9675 1.1352 11 (gr (ix 12830 i))) ^ 2 / 2 - 3.587 * uu (gr (i + 1)) + uu (gr i) ^ 2 / 2 ≤ 6.1552
 --> f6 : 0.48 + SL 400000 + SH 400000 + (ff 3 0.2412 0.2511 7 (gr 400000) + ff 4 0.1771 0.6821 3 (gr 400000) + ff 1 0.9675 1.1352 11 (gr 400000)) ^ 2 / 2 + uu (gr 400000) ^ 2 / 2 ≤ 6.1552 ∧ True
 rcases le_or_gt 100 b with h|h
 --> h : 100 ≤ b
 · have A : gr 400000≤a := by have := x.2; norm_num [gr] at this ⊢; /-> this : b ≤ a + 148 / 25  ⊢ 80 ≤ a -/ linarith
   have B : gr 400000≤b := by norm_num [gr]; /-> ⊢ 80 ≤ b -/ linarith
   have C : gr 400000≤c := by have := y.2; norm_num [gr] at this ⊢; /-> this : b ≤ c + 1283 / 500  ⊢ 80 ≤ c -/ linarith
   have h1 := suf pL SL f1 f2 (by norm_num) A
   --> h1 : pL.e a a ≤ SL 400000
   have h2 := suf pH SH f3 f4 (by norm_num) C
   --> h2 : pH.e c c ≤ SH 400000
   have h3 := tl pB h
   --> h3 : pB.e b b ≤ 0.12 * pB.z
   have h4 := M A B C
   --> h4 : (pL.f a + pB.f b + pH.f c) ^ 2 ≤ (pL.f (gr 400000) + pB.f (gr 400000) + pH.f (gr 400000)) ^ 2
   have h5 := pow_le_pow_left₀ u0 (um (g0 _) B) 2
   --> h5 : uu b ^ 2 ≤ uu (gr 400000) ^ 2
   simp only [Pa.e,Pa.f,pL,pB,pH] at h1 h2 h3 h4 ⊢
   --> h1 : en 3 0.2412 0.2511 7 a a ≤ SL 400000;  h2 : en 1 0.9675 1.1352 11 c c ≤ SH 400000
   --> h3 : en 4 0.1771 0.6821 3 b b ≤ 0.12 * 4
   --> h4 : (ff 3 0.2412 0.2511 7 a + ff 4 0.1771 0.6821 3 b + ff 1 0.9675 1.1352 11 c) ^ 2 ≤ (ff 3 0.2412 0.2511 7 (gr 400000) + ff 4 0.1771 0.6821 3 (gr 400000) + ff 1 0.9675 1.1352 11 (gr 400000)) ^ 2
   --> ⊢ en 3 0.2412 0.2511 7 a a + en 4 0.1771 0.6821 3 b b + en 1 0.9675 1.1352 11 c c + (ff 3 0.2412 0.2511 7 a + ff 4 0.1771 0.6821 3 b + ff 1 0.9675 1.1352 11 c) ^ 2 / 2 ≤ …
   linarith
 --> h : b < 100
 obtain ⟨i,hi,B,D⟩ := cell hb h
 --> i : ℕ;  hi : i < 500000;  B : gr i ≤ b;  D : b < gr (i + 1)
 have A := ixl _ B D x
 --> A : gr (ix 29600 i) ≤ a
 have C := ixl _ B D y
 --> C : gr (ix 12830 i) ≤ c
 have h1 := suf pL SL f1 f2 (by unfold ix; split_ifs <;> omega) A
 --> h1 : pL.e a a ≤ SL (ix 29600 i)
 have h2 := suf pH SH f3 f4 (by unfold ix; split_ifs <;> omega) C
 --> h2 : pH.e c c ≤ SH (ix 12830 i)
 have h3 := enm pB (g0 _) B D.le
 --> h3 : pB.e b b ≤ pB.e (gr i) (gr (i + 1))
 have h4 := M A B C
 --> h4 : (pL.f a + pB.f b + pH.f c) ^ 2 ≤ (pL.f (gr (ix 29600 i)) + pB.f (gr i) + pH.f (gr (ix 12830 i))) ^ 2
 have h5 := pow_le_pow_left₀ u0 (um (g0 _) B) 2
 --> h5 : uu b ^ 2 ≤ uu (gr i) ^ 2
 simp only [Pa.e,Pa.f,pL,pB,pH] at h1 h2 h3 h4 ⊢
 --> h1 : en 3 0.2412 0.2511 7 a a ≤ SL (ix 29600 i);  h2 : en 1 0.9675 1.1352 11 c c ≤ SH (ix 12830 i)
 --> h3 : en 4 0.1771 0.6821 3 b b ≤ en 4 0.1771 0.6821 3 (gr i) (gr (i + 1))
 --> h4 : (ff 3 0.2412 0.2511 7 a + ff 4 0.1771 0.6821 3 b + ff 1 0.9675 1.1352 11 c) ^ 2 ≤ (ff 3 0.2412 0.2511 7 (gr (ix 29600 i)) + ff 4 0.1771 0.6821 3 (gr i) + ff 1 0.9675 1.1352 11 (gr (ix 12830 i))) ^ 2
 --> ⊢ en 3 0.2412 0.2511 7 a a + en 4 0.1771 0.6821 3 b b + en 1 0.9675 1.1352 11 c c + (ff 3 0.2412 0.2511 7 a + ff 4 0.1771 0.6821 3 b + ff 1 0.9675 1.1352 11 c) ^ 2 / 2 ≤ …
 linarith [f5 i hi,um hb D.le]
lemma fd (p:Pa) {s} (h:0<s) : HasDerivAt p.f (-p.d s) s := by
 pp p
 --> this✝² : 0 < p.z;  this✝¹ : 0 < p.a;  this✝ : 0 < p.b
 have i := hasDerivAt_id' s
 --> i : HasDerivAt (fun x => x) 1 s
 refine ((hasDerivAt_const s p.z).fun_div ((i.fun_mul (((i.const_mul p.b).fun_pow p.m).const_add p.a)).const_add 1) (by positivity)).congr_deriv ?_
 --> ⊢ (0 * (1 + s * (p.a + (p.b * s) ^ p.m)) - p.z * (1 * (p.a + (p.b * s) ^ p.m) + s * (↑p.m * (p.b * s) ^ (p.m - 1) * (p.b * 1)))) / (1 + s * (p.a + (p.b * s) ^ p.m)) ^ 2 = -p.d s
 unfold Pa.d Pa.f ff
 --> ⊢ … = -((p.z / (1 + s * (p.a + (p.b * s) ^ p.m))) ^ 2 * (p.a + (↑p.m + 1) * (p.b * s) ^ p.m) / p.z)
 cases p.m <;> simp [pow_succ] <;> field_simp <;> ring
abbrev X := Fin 8→Space
def sr (e:ℝ) (y:Space) := √(‖y‖^2+e)
lemma sp {e} (h:0<e) (y) : 0<sr e y := by unfold sr; positivity
lemma ss {e} (h:0<e) (y) : sr e y^2=‖y‖^2+e := Real.sq_sqrt (by positivity)
lemma sn {e} (h:0<e) (y) : ‖y‖≤ sr e y := Real.le_sqrt_of_sq_le (by linarith)
lemma ns (y:Space) : ‖y‖^2=y 0^2+y 1^2+y 2^2 := by simp [EuclideanSpace.norm_sq_eq,Fin.sum_univ_three]
def V (p:Pa) (e) (y:Space) (k:Fin 3) := p.f (sr e y)/sr e y*y k
def D (p:Pa) (e) (y:Space) (k:Fin 3) := p.f (sr e y)/sr e y-(p.d (sr e y)*sr e y+p.f (sr e y))/sr e y^3*y k^2
def Good (k:Fin 3) (v d:Space→ℝ) := Continuous v ∧ Continuous d ∧ ∀y,HasDerivAt (fun t:ℝ=>v (y+t•EuclideanSpace.single k 1)) (d y) 0
lemma Good.add {k v d w e} (a:Good k v d) (b:Good k w e) : Good k (v+w) (d+e) := ⟨a.1.add b.1,a.2.1.add b.2.1,fun y=>(a.2.2 y).add (b.2.2 y)⟩
lemma good (p:Pa) {e} (h:0<e) (c k) : Good k (fun y=>V p e (y-c) k) (fun y=>D p e (y-c) k) := by
 pp p
 --> this✝² : 0 < p.z;  this✝¹ : 0 < p.a;  this✝ : 0 < p.b
 have a : Continuous fun y=>sr e (y-c) := by unfold sr; /-> ⊢ Continuous fun y => √(‖y - c‖ ^ 2 + e) -/ fun_prop
 have b : Continuous fun y=>p.f (sr e (y-c)) := continuous_const.div (by fun_prop) (fun y=>by have := sp h (y-c); /-> y : Space;  this : 0 < sr e (y - c)  ⊢ 1 + sr e (y - c) * (p.a + (p.b * sr e (y - c)) ^ p.m) ≠ 0 -/ positivity)
 have d : Continuous fun y=>p.d (sr e (y-c)) := ((b.pow 2).mul (by fun_prop)).div_const _
 have q := b.div a fun y=>(sp h _).ne'
 --> q : Continuous ((fun y => p.f (sr e (y - c))) / fun y => sr e (y - c))
 refine ⟨q.mul (by fun_prop),q.sub ((((d.mul a).add b).div (a.pow 3) fun y=>(pow_pos (sp h _) 3).ne').mul (by fun_prop)),fun y=>?_⟩
 --> y : Space
 --> ⊢ HasDerivAt (fun t => (fun y => V p e (y - c) k) (y + t • EuclideanSpace.single k 1)) ((fun y => D p e (y - c) k) y) 0
 simp only [add_sub_right_comm y]
 --> ⊢ HasDerivAt (fun t => V p e (y - c + t • EuclideanSpace.single k 1) k) (D p e (y - c) k) 0
 generalize y-c=w
 --> w : Space  ⊢ HasDerivAt (fun t => V p e (w + t • EuclideanSpace.single k 1) k) (D p e w k) 0
 have i := hasDerivAt_id' (0:ℝ)
 --> i : HasDerivAt (fun x => x) 1 0
 have s0 := sp h w
 --> s0 : 0 < sr e w
 have s : HasDerivAt (fun t:ℝ=>sr e (w+t•EuclideanSpace.single k 1)) (w k/sr e w) 0 := by
  refine ((((i.smul_const (EuclideanSpace.single k (1:ℝ))).const_add w).norm_sq.add_const e).sqrt (by positivity)).congr_deriv ?_
  --> ⊢ 2 * inner ℝ (w + 0 • EuclideanSpace.single k 1) (1 • EuclideanSpace.single k 1) / (2 * √(‖w + 0 • EuclideanSpace.single k 1‖ ^ 2 + e)) = w.ofLp k / sr e w
  simp [sr,EuclideanSpace.inner_single_right]; /-> ⊢ 2 * w.ofLp k / (2 * √(‖w‖ ^ 2 + e)) = w.ofLp k / √(‖w‖ ^ 2 + e) -/ field_simp
 have t := ((((fd p s0).comp_of_eq 0 s (by simp)).fun_div s (sp h _).ne').fun_mul (i.const_add (w k))).congr_deriv (g':=D p e w k) (by simp [D]; field_simp; /-> ⊢ w.ofLp k ^ 2 * (-(p.d (sr e w) * sr e w) - p.f (sr e w)) + sr e w ^ 2 * p.f (sr e w) = sr e w ^ 2 * p.f (sr e w) - w.ofLp k ^ 2 * (p.d (sr e w) * sr e w + p.f (sr e w)) -/ ring)
 --> t : HasDerivAt (fun i => (p.f ∘ fun t => sr e (w + t • EuclideanSpace.single k 1)) i / sr e (w + i • EuclideanSpace.single k 1) * (w.ofLp k + i)) (D p e w k) 0
 simpa [V] using t
lemma dv (p:Pa) {e} (h:0<e) (y) : p.z/sr e y-p.e (sr e y) (sr e y)≤(∑k,D p e y k)/2 := by
 pp p
 --> this✝² : 0 < p.z;  this✝¹ : 0 < p.a;  this✝ : 0 < p.b
 have a := sp h y
 --> a : 0 < sr e y
 have b := ss h y
 --> b : sr e y ^ 2 = ‖y‖ ^ 2 + e
 rw [ns] at b
 --> b : sr e y ^ 2 = y.ofLp 0 ^ 2 + y.ofLp 1 ^ 2 + y.ofLp 2 ^ 2 + e
 simp only [D,Fin.sum_univ_three]
 --> ⊢ … ≤ (p.f (sr e y) / sr e y - (p.d (sr e y) * sr e y + p.f (sr e y)) / sr e y ^ 3 * y.ofLp 0 ^ 2 + (p.f (sr e y) / sr e y - (p.d (sr e y) * sr e y + p.f (sr e y)) / sr e y ^ 3 * y.ofLp 1 ^ 2) + (p.f (sr e y) / sr e y - (p.d (sr e y) * sr e y + p.f (sr e y)) / sr e y ^ 3 * y.ofLp 2 ^ 2)) / 2
 generalize sr e y=s at *
 --> s : ℝ;  a : 0 < s;  b : s ^ 2 = y.ofLp 0 ^ 2 + y.ofLp 1 ^ 2 + y.ofLp 2 ^ 2 + e
 --> ⊢ p.z / s - p.e s s ≤ (p.f s / s - (p.d s * s + p.f s) / s ^ 3 * y.ofLp 0 ^ 2 + (p.f s / s - (p.d s * s + p.f s) / s ^ 3 * y.ofLp 1 ^ 2) + (p.f s / s - (p.d s * s + p.f s) / s ^ 3 * y.ofLp 2 ^ 2)) / 2
 have f := fp p a.le
 --> f : 0 ≤ p.f s
 have c : 0≤(p.d s*s+p.f s)/s^3*e/2 := by unfold Pa.d; /-> ⊢ 0 ≤ (p.f s ^ 2 * (p.a + (↑p.m + 1) * (p.b * s) ^ p.m) / p.z * s + p.f s) / s ^ 3 * e / 2 -/ positivity
 refine le_of_sub_nonneg (c.trans_eq ?_)
 --> ⊢ (p.d s * s + p.f s) / s ^ 3 * e / 2 = … - (p.z / s - p.e s s)
 rw [show e=s^2-(y 0^2+y 1^2+y 2^2) by linarith]
 --> ⊢ (p.d s * s + p.f s) / s ^ 3 * (s ^ 2 - (y.ofLp 0 ^ 2 + y.ofLp 1 ^ 2 + y.ofLp 2 ^ 2)) / 2 = …
 unfold Pa.d Pa.e Pa.f en ff
 field_simp; ring
def cL:Space := !₂[0,0,4.021]
def cB:Space := !₂[0,0,-1.899]
def cH:Space := !₂[0,0,-4.465]
lemma ds (a b:ℝ) : ‖(!₂[0,0,a]:Space)-!₂[0,0,b]‖=|a-b| := by simp [EuclideanSpace.norm_eq,Fin.sum_univ_three,Real.sqrt_sq_eq_abs]
lemma tri {e} (h:0<e) (y a b:Space) {d} (k:‖a-b‖=d) : d≤ sr e (y-a)+sr e (y-b) ∧ sr e (y-a)≤ sr e (y-b)+d := by
 subst k
 --> ⊢ ‖a - b‖ ≤ sr e (y - a) + sr e (y - b) ∧ sr e (y - a) ≤ sr e (y - b) + ‖a - b‖
 have u := dist_triangle_left a b y
 --> u : dist a b ≤ dist y a + dist y b
 have v := dist_triangle_right y a b
 --> v : dist y a ≤ dist y b + dist a b
 simp only [dist_eq_norm] at u v
 --> u : ‖a - b‖ ≤ ‖y - a‖ + ‖y - b‖;  v : ‖y - a‖ ≤ ‖y - b‖ + ‖a - b‖
 have w := sn h (y-b)
 --> w : ‖y - b‖ ≤ sr e (y - b)
 have := sp h (y-b)
 --> this : 0 < sr e (y - b)
 refine ⟨by linarith [sn h (y-a)],Real.sqrt_le_iff.2 ⟨by positivity,?_⟩⟩
 --> ⊢ ‖y - a‖ ^ 2 + e ≤ (sr e (y - b) + ‖a - b‖) ^ 2
 nlinarith [ss h (y-b),norm_nonneg (a-b),pow_le_pow_left₀ (norm_nonneg _) v 2]
def W (e y k) := V pL e (y-cL) k+V pB e (y-cB) k+V pH e (y-cH) k
def DW (e y k) := D pL e (y-cL) k+D pB e (y-cB) k+D pH e (y-cH) k
def At (e y) := 3/sr e (y-cL)+4/sr e (y-cB)+1/sr e (y-cH)
lemma one (F:Facts) {e} (h:0<e) (y) : At e y-6.1552-3.587*uu (sr e (y-cB))+uu (sr e (y-cB))^2/2≤∑k,(DW e y k-W e y k^2)/2 := by
 have a := num F (sp h _).le (tri h y cB cL (by rw [cB,cL,ds]; norm_num [gr])) (tri h y cB cH (by rw [cB,cH,ds]; /-> ⊢ |-1.899 - -4.465| = gr 12830 -/ norm_num [gr]))
 --> a : pL.e (sr e (y - cL)) (sr e (y - cL)) + pB.e (sr e (y - cB)) (sr e (y - cB)) + pH.e (sr e (y - cH)) (sr e (y - cH)) + (pL.f (sr e (y - cL)) + pB.f (sr e (y - cB)) + pH.f (sr e (y - cH))) ^ 2 / 2 ≤ 6.1552 + 3.587 * uu (sr e (y - cB)) - uu (sr e (y - cB)) ^ 2 / 2
 have n (p:Pa) (w:Space) : ‖(p.f (sr e w)/sr e w)•w‖≤p.f (sr e w) := by
  have s := sp h w
  --> s : 0 < sr e w
  have f := fp p s.le
  --> f : 0 ≤ p.f (sr e w)
  rw [norm_smul,Real.norm_of_nonneg (by positivity),div_mul_eq_mul_div,div_le_iff₀ s]
  --> ⊢ p.f (sr e w) * ‖w‖ ≤ p.f (sr e w) * sr e w
  gcongr; /-> ⊢ ‖w‖ ≤ sr e w -/ exact sn h w
 have b := pow_le_pow_left₀ (norm_nonneg _) (norm_add₃_le.trans (add_le_add_three (n pL (y-cL)) (n pB (y-cB)) (n pH (y-cH)))) 2
 --> b : ‖(pL.f (sr e (y - cL)) / sr e (y - cL)) • (y - cL) + (pB.f (sr e (y - cB)) / sr e (y - cB)) • (y - cB) + (pH.f (sr e (y - cH)) / sr e (y - cH)) • (y - cH)‖ ^ 2 ≤ (pL.f (sr e (y - cL)) + pB.f (sr e (y - cB)) + pH.f (sr e (y - cH))) ^ 2
 simp only [ns,PiLp.add_apply,PiLp.smul_apply,smul_eq_mul] at b
 have c := add_le_add_three (dv pL h (y-cL)) (dv pB h (y-cB)) (dv pH h (y-cH))
 --> c : pL.z / sr e (y - cL) - pL.e (sr e (y - cL)) (sr e (y - cL)) + (pB.z / sr e (y - cB) - pB.e (sr e (y - cB)) (sr e (y - cB))) + (pH.z / sr e (y - cH) - pH.e (sr e (y - cH)) (sr e (y - cH))) ≤ (∑ k, D pL e (y - cL) k) / 2 + (∑ k, D pB e (y - cB) k) / 2 + (∑ k, D pH e (y - cH) k) / 2
 rw [show pL.z=3 from rfl,show pB.z=4 from rfl,show pH.z=1 from rfl] at c
 --> c : 3 / sr e (y - cL) - … + (4 / sr e (y - cB) - …) + (1 / sr e (y - cH) - …) ≤ …
 simp only [Fin.sum_univ_three,At,W,DW,V] at c ⊢
 --> c : … ≤ (D pL e (y - cL) 0 + D pL e (y - cL) 1 + D pL e (y - cL) 2) / 2 + (D pB e (y - cB) 0 + D pB e (y - cB) 1 + D pB e (y - cB) 2) / 2 + (D pH e (y - cH) 0 + D pH e (y - cH) 1 + D pH e (y - cH) 2) / 2
 --> ⊢ (long)
 linarith
lemma pair {r s d:ℝ} (h:0<d) (k:d≤r+s) : uu r*uu s≤1/d := by
 unfold uu
 --> ⊢ √(0.5436 / (r ^ 2 + 0.5436 ^ 2)) * √(0.5436 / (s ^ 2 + 0.5436 ^ 2)) ≤ 1 / d
 rw [←Real.sqrt_mul (by positivity),Real.sqrt_le_left (by positivity),div_mul_div_comm,div_pow,div_le_div_iff₀ (by positivity) (by positivity)]
 --> ⊢ 0.5436 * 0.5436 * d ^ 2 ≤ 1 ^ 2 * ((r ^ 2 + 0.5436 ^ 2) * (s ^ 2 + 0.5436 ^ 2))
 nlinarith [pow_le_pow_left₀ h.le k 2,sq_nonneg (r*s-0.5436^2)]
def Re (x:X) := ∑i,∑j∈Finset.Iio i,1/‖x i-x j‖
lemma many (F:Facts) {e} (h:0<e) (x:X) (n:∀i j,i≠j→x i≠x j) : (∑i,At e (x i))-(8*6.1552+3.587^2/2)≤Re x+∑i,∑k,(DW e (x i) k-W e (x i) k^2)/2 := by
 have a := Finset.sum_le_sum (s:=.univ) fun i _=>one F h (x i)
 --> a : ∑ i, (At e (x i) - 6.1552 - 3.587 * uu (sr e (x i - cB)) + uu (sr e (x i - cB)) ^ 2 / 2) ≤ ∑ i, ∑ k, (DW e (x i) k - W e (x i) k ^ 2) / 2
 have b : ∑i,∑j∈Finset.Iio i,uu (sr e (x i-cB))*uu (sr e (x j-cB))≤Re x := by
  refine Finset.sum_le_sum fun i _=>Finset.sum_le_sum fun j m=>pair (norm_sub_pos_iff.2 (n i j (Finset.mem_Iio.1 m).ne')) ?_
  --> i : Fin 8;  x✝ : i ∈ Finset.univ;  j : Fin 8;  m : j ∈ Finset.Iio i
  --> ⊢ ‖x i - x j‖ ≤ sr e (x i - cB) + sr e (x j - cB)
  have := dist_triangle_right (x i) (x j) cB
  --> this : dist (x i) (x j) ≤ dist (x i) cB + dist (x j) cB
  simp only [dist_eq_norm] at this
  --> this : ‖x i - x j‖ ≤ ‖x i - cB‖ + ‖x j - cB‖
  linarith [sn h (x i-cB),sn h (x j-cB)]
 have c (u:Fin 8→ℝ) : 3.587*∑i,u i-∑i,u i^2/2-3.587^2/2≤∑i,∑j∈Finset.Iio i,u i*u j := by
  have := sq_nonneg (∑i,u i-3.587)
  --> this : 0 ≤ (∑ i, u i - 3.587) ^ 2
  simp only [←Finset.filter_gt_eq_Iio,Finset.sum_filter,Fin.sum_univ_eight] at this ⊢
  --> this : 0 ≤ (u 0 + u 1 + u 2 + u 3 + u 4 + u 5 + u 6 + u 7 - 3.587) ^ 2  ⊢ (long)
  simp only [Fin.reduceLT,if_true,if_false]; linarith
 have d := (c _).trans b
 --> d : 3.587 * ∑ i, uu (sr e (x i - cB)) - ∑ i, uu (sr e (x i - cB)) ^ 2 / 2 - 3.587 ^ 2 / 2 ≤ Re x
 simp only [Fin.sum_univ_eight] at a d ⊢
 linarith
lemma ane : ∀ᵐx:X,∀i j,i≠j→x i≠x j := by
 simp only [Filter.eventually_all]
 intro i j h
 have := Measure.addHaar_submodule (volume:Measure X) (LinearMap.eqLocus (LinearMap.proj i:X→ₗ[ℝ]Space) (LinearMap.proj j)) (by
  intro t
  have := Submodule.eq_top_iff'.1 t (Pi.single i (EuclideanSpace.single 0 1))
  simp [h.symm] at this)
 exact measure_eq_zero_iff_ae_notMem.1 this
def NR := nuclearRepulsion nuclei
lemma nr : 3.93939≤NR ∧ NR<3.9394 := by
 simp only [NR,nuclei,nuclearRepulsion,List.map,ds]; /-> ⊢ 3.93939 ≤ [3 * 4 / |4.021 - -1.899|, 3 * 1 / |4.021 - -4.465|].sum + ([4 * 1 / |-1.899 - -4.465|].sum + ([].sum + 0)) ∧ [3 * 4 / |4.021 - -1.899|, 3 * 1 / |4.021 - -4.465|].sum + ([4 * 1 / |-1.899 - -4.465|].sum + ([].sum + 0)) < 3.9394 -/ norm_num
abbrev Mo := molecule 8 4 nuclei
def K (f:X→ℝ) := kinetic (fun _=>1) f
lemma ene (f) : Mo.energy f=∫x,(K f x+Re x*f x^2)+(NR*f x^2-(∑i,At 0 (x i))*f x^2) := by
 unfold Particles.energy; congr 1; ext x
 --> x : Fin 8 → Space  ⊢ kinetic Mo.mass f x + Mo.potential x * f x ^ 2 = …
 have : coulomb nuclei x=Re x-∑i,At 0 (x i) := by simp [coulomb,Re,At,sr,nuclei,cL,cB,cH,add_assoc]
 change K f x+(coulomb nuclei x+NR)*_=_
 --> ⊢ K f x + (coulomb nuclei x + NR) * f x ^ 2 = …
 rw [this]; /-> ⊢ K f x + (Re x - ∑ i, At 0 (x i) + NR) * f x ^ 2 = … -/ ring
section
variable {f:X→ℝ} (H:Mo.IsState f)
include H
lemma i1 {g:X→ℝ} (c:Continuous g) : Integrable fun x=>g x*f x := (c.mul H.1.continuous).integrable_of_hasCompactSupport H.2.1.mul_left
lemma i2 {g:X→ℝ} (c:Continuous g) : Integrable fun x=>g x*f x^2 := by simpa [sq,mul_assoc] using i1 H (c.mul H.1.continuous)
lemma cd (v) : Continuous fun x=>fderiv ℝ f x v := (H.1.continuous_fderiv (by simp)).clm_apply continuous_const
lemma ibp {k v d} (g:Good k v d) (i:Fin 8) : ∃q:X→ℝ,Integrable q ∧ ∫x,q x=0 ∧ ∀x,(d (x i)-v (x i)^2)/2*f x^2≤fderiv ℝ f x (Pi.single i (EuclideanSpace.single k 1))^2/(2*1)+q x := by
 set w:X := Pi.single i (EuclideanSpace.single k 1)
 --> ⊢ ∃ q, Integrable q volume ∧ ∫ (x : X), q x = 0 ∧ ∀ (x : X), … ≤ (fderiv ℝ f x) w ^ 2 / (2 * 1) + q x
 have c : Continuous fun x:X=>v (x i) := g.1.comp (continuous_apply i)
 have a : Integrable fun x:X=>d (x i)*f x^2 := i2 H (g.2.1.comp (continuous_apply i))
 have b : Integrable fun x:X=>v (x i)*(fderiv ℝ f x w*2*f x) := by
  simpa [mul_assoc] using i1 H ((c.mul (cd H w)).mul (continuous_const (y:=2)))
 have e := integral_bilinear_hasLineDerivAt_right_eq_neg_left_of_integrable (μ:=volume) (B:=ContinuousLinearMap.mul ℝ ℝ) (f:=fun x:X=>v (x i)) (f':=fun x=>d (x i)) (g:=fun x=>f x^2) (g':=fun x=>fderiv ℝ f x w*2*f x) (v:=w) a b (i2 H c) (fun x _=>by simpa [HasLineDerivAt,w] using g.2.2 (x i)) (fun x _=>(HasDerivAt.fun_pow ((H.1.differentiable (by simp) x).hasFDerivAt.hasLineDerivAt w) 2).congr_deriv (by simp; /-> x : X;  x✝ : x ∈ tsupport fun x => v (x i)  ⊢ 2 * f x * (fderiv ℝ f x) w = (fderiv ℝ f x) w * 2 * f x -/ ring))
 --> e : ∫ (x : X), ((ContinuousLinearMap.mul ℝ ℝ) (v (x i))) ((fderiv ℝ f x) w * 2 * f x) = -∫ (x : X), ((ContinuousLinearMap.mul ℝ ℝ) (d (x i))) (f x ^ 2)
 refine ⟨_,(a.add b).div_const 2,?_,fun x=>?_⟩
 --> ⊢ ∫ (x : X), ((fun x => d (x i) * f x ^ 2) + fun x => v (x i) * ((fderiv ℝ f x) w * 2 * f x)) x / 2 = 0
 · simp only [ContinuousLinearMap.mul_apply'] at e
   --> e : ∫ (x : X), v (x i) * ((fderiv ℝ f x) w * 2 * f x) = -∫ (x : X), d (x i) * f x ^ 2
   rw [integral_div,integral_add' a b,e]; /-> ⊢ ((∫ (a : X), d (a i) * f a ^ 2) + -∫ (x : X), d (x i) * f x ^ 2) / 2 = 0 -/ simp
 --> x : X
 --> ⊢ … ≤ (fderiv ℝ f x) w ^ 2 / (2 * 1) + ((fun x => d (x i) * f x ^ 2) + fun x => v (x i) * ((fderiv ℝ f x) w * 2 * f x)) x / 2
 · simp only [Pi.add_apply]; /-> ⊢ … ≤ (fderiv ℝ f x) w ^ 2 / (2 * 1) + (d (x i) * f x ^ 2 + …) / 2 -/ nlinarith [sq_nonneg (fderiv ℝ f x w+v (x i)*f x)]
lemma inu (i:Fin 8) (c:Space) : Integrable fun x:X=>‖x i-c‖⁻¹*f x^2 := by
 obtain ⟨R,hR⟩ := H.2.1.isBounded.subset_ball (fun _=>c)
 --> R : ℝ;  hR : tsupport f ⊆ Metric.ball (fun x => c) R
 have a (j:Fin 8) : IntegrableOn (fun y:Space=>if j=i then ‖y‖⁻¹ else 1) (Metric.ball 0 R) := by
  by_cases h:j=i <;> simp only [h,if_true,if_false]
  --> h : j = i  ⊢ IntegrableOn (fun y => ‖y‖⁻¹) (Metric.ball 0 R) volume
  · exact integrableOn_ball_of_norm_le_rpow (C:=1) (α:=1) (by simp) (by simp) (by simp [Real.rpow_neg_one]) (Measurable.aestronglyMeasurable (by fun_prop))
  --> h : ¬j = i  ⊢ IntegrableOn (fun y => 1) (Metric.ball 0 R) volume
  · exact integrableOn_const measure_ball_lt_top.ne
 have b := Integrable.fintype_prod fun j=>((a j).integrable_indicator measurableSet_ball).comp_sub_right c
 --> b : Integrable (fun x => ∏ i_1, (Metric.ball 0 R).indicator (fun y => if i_1 = i then ‖y‖⁻¹ else 1) (x i_1 - c)) (Measure.pi fun j => volume)
 obtain ⟨C,hC⟩ := H.2.1.exists_bound_of_continuous H.1.continuous
 --> C : ℝ;  hC : ∀ (x : Fin 8 → Space), ‖f x‖ ≤ C
 refine ((b.mul_bdd H.1.continuous.aestronglyMeasurable (.of_forall hC)).mul_bdd H.1.continuous.aestronglyMeasurable (.of_forall hC)).congr (.of_forall fun x=>?_)
 --> x : Fin 8 → Space
 --> ⊢ (fun x => (∏ i_1, (Metric.ball 0 R).indicator (fun y => if i_1 = i then ‖y‖⁻¹ else 1) (x i_1 - c)) * f x * f x) x = (fun x => ‖x i - c‖⁻¹ * f x ^ 2) x
 by_cases z:f x=0
 --> z : f x = 0
 · simp [z]
 --> z : ¬f x = 0
 have m (j) : x j-c∈Metric.ball 0 R := by
  simpa [dist_eq_norm] using (dist_le_pi_dist x (fun _=>c) j).trans_lt (hR (subset_tsupport f z))
 simp [Set.indicator_of_mem (m _),sq,mul_assoc]
lemma ia : Integrable fun x:X=>(∑i,At 0 (x i))*f x^2 := by
 simp only [Finset.sum_mul]
 --> ⊢ Integrable (fun x => ∑ i, At 0 (x i) * f x ^ 2) volume
 refine integrable_finset_sum _ fun i _=>((((inu H i cL).const_mul 3).add ((inu H i cB).const_mul 4)).add (inu H i cH)).congr (.of_forall fun x=>?_)
 --> i : Fin 8;  x✝ : i ∈ Finset.univ;  x : X
 --> ⊢ (((fun x => 3 * (‖x i - cL‖⁻¹ * f x ^ 2)) + fun x => 4 * (‖x i - cB‖⁻¹ * f x ^ 2)) + fun x => ‖x i - cH‖⁻¹ * f x ^ 2) x = (fun x => At 0 (x i) * f x ^ 2) x
 simp [At,sr]; /-> ⊢ 3 * (‖x i - cL‖⁻¹ * f x ^ 2) + 4 * (‖x i - cB‖⁻¹ * f x ^ 2) + ‖x i - cH‖⁻¹ * f x ^ 2 = (3 / ‖x i - cL‖ + 4 / ‖x i - cB‖ + ‖x i - cH‖⁻¹) * f x ^ 2 -/ ring
lemma alt : Mo.energy f=0 ∨ (Integrable fun x=>K f x+Re x*f x^2) ∧ Mo.energy f=(∫x,K f x+Re x*f x^2)+(NR-∫x:X,(∑i,At 0 (x i))*f x^2) := by
 have a := i2 H (continuous_const (y:=NR))
 --> a : Integrable (fun x => NR * f x ^ 2) volume
 have b : Integrable fun x:X=>NR*f x^2-(∑i,At 0 (x i))*f x^2 := a.sub (ia H)
 rw [ene]
 --> ⊢ ∫ (x : Fin 8 → Space), K f x + Re x * f x ^ 2 + (NR * f x ^ 2 - (∑ i, At 0 (x i)) * f x ^ 2) = 0 ∨ … ∧ ∫ (x : Fin 8 → Space), K f x + Re x * f x ^ 2 + (NR * f x ^ 2 - (∑ i, At 0 (x i)) * f x ^ 2) = …
 by_cases h:Integrable fun x=>K f x+Re x*f x^2
 --> h : Integrable (fun x => K f x + Re x * f x ^ 2) volume
 · exact .inr ⟨h,by rw [integral_add h b,integral_sub a (ia H),integral_const_mul,H.2.2.2,mul_one]⟩
 --> h : ¬Integrable (fun x => K f x + Re x * f x ^ 2) volume
 · exact .inl (integral_undef fun k=>h ((k.sub b).congr (.of_forall fun x=>by simp)))
lemma low (F:Facts) : -51.7356≤Mo.energy f := by
 obtain h|⟨I,E⟩ := alt H
 --> h : Mo.energy f = 0
 · rw [h]; /-> ⊢ -51.7356 ≤ 0 -/ norm_num
 --> I : Integrable (fun x => K f x + Re x * f x ^ 2) volume
 --> E : Mo.energy f = (∫ (x : Fin 8 → Space), K f x + Re x * f x ^ 2) + (NR - ∫ (x : X), (∑ i, At 0 (x i)) * f x ^ 2)
 have J {e} (h:0<e) : Integrable fun x:X=>(∑i,At e (x i))*f x^2 := by
  have : Continuous (sr e) := by unfold sr; /-> ⊢ Continuous fun y => √(‖y‖ ^ 2 + e) -/ fun_prop
  apply i2 H; unfold At; /-> ⊢ Continuous fun x => ∑ i, (3 / sr e (x i - cL) + 4 / sr e (x i - cB) + 1 / sr e (x i - cH)) -/ fun_prop (disch:=exact fun _=>(sp h _).ne')
 have B {e} (h:0<e) : ∫x:X,(∑i,At e (x i))*f x^2≤(∫x,K f x+Re x*f x^2)+(8*6.1552+3.587^2/2) := by
  have g (k) : Good k (W e · k) (DW e · k) := ((good pL h cL k).add (good pB h cB k)).add (good pH h cH k)
  choose q a b c using fun i k=>ibp H (g k) i
  --> q : Fin 8 → Fin 3 → X → ℝ;  a : ∀ (i : Fin 8) (k : Fin 3), Integrable (q i k) volume
  --> b : ∀ (i : Fin 8) (k : Fin 3), ∫ (x : X), q i k x = 0
  --> c : ∀ (i : Fin 8) (k : Fin 3) (x : X), (DW e (x i) k - W e (x i) k ^ 2) / 2 * f x ^ 2 ≤ (fderiv ℝ f x) (Pi.single i (EuclideanSpace.single k 1)) ^ 2 / (2 * 1) + q i k x
  have a1 (i) := integrable_finset_sum .univ fun k _=>a i k
  --> a1 : ∀ (i : Fin 8), Integrable (fun a => ∑ i_1, q i i_1 a) volume
  have a2 := integrable_finset_sum .univ fun i _=>a1 i
  --> a2 : Integrable (fun a => ∑ i, ∑ i_1, q i i_1 a) volume
  have n := i2 H (continuous_const (y:=8*6.1552+3.587^2/2))
  --> n : Integrable (fun x => (8 * 6.1552 + 3.587 ^ 2 / 2) * f x ^ 2) volume
  refine (integral_mono_ae (J h) ((I.add n).add a2) ?_).trans_eq ?_
  --> ⊢ (fun x => (∑ i, At e (x i)) * f x ^ 2) ≤ᵐ[volume] ((fun x => K f x + Re x * f x ^ 2) + fun x => (8 * 6.1552 + 3.587 ^ 2 / 2) * f x ^ 2) + fun a => ∑ i, ∑ i_1, q i i_1 a
  · filter_upwards [ane] with x hx
    --> x : X;  hx : ∀ (i j : Fin 8), i ≠ j → x i ≠ x j
    --> ⊢ (∑ i, At e (x i)) * f x ^ 2 ≤ (… + fun a => ∑ i, ∑ i_1, q i i_1 a) x
    have u := mul_le_mul_of_nonneg_right (many F h x hx) (sq_nonneg (f x))
    --> u : (∑ i, At e (x i) - (8 * 6.1552 + 3.587 ^ 2 / 2)) * f x ^ 2 ≤ (Re x + ∑ i, ∑ k, (DW e (x i) k - W e (x i) k ^ 2) / 2) * f x ^ 2
    have v := Finset.sum_le_sum (s:=.univ) fun i _=>Finset.sum_le_sum (s:=.univ) fun k _=>c i k x
    --> v : ∑ i, ∑ i_1, (DW e (x i) i_1 - W e (x i) i_1 ^ 2) / 2 * f x ^ 2 ≤ ∑ i, ∑ i_1, ((fderiv ℝ f x) (Pi.single i (EuclideanSpace.single i_1 1)) ^ 2 / (2 * 1) + q i i_1 x)
    simp only [Finset.sum_add_distrib,←Finset.sum_mul] at v
    --> v : (∑ i, ∑ i_1, …) * f x ^ 2 ≤ ∑ x_1, ∑ x_2, (fderiv ℝ f x) (Pi.single x_1 (EuclideanSpace.single x_2 1)) ^ 2 / (2 * 1) + ∑ x_1, ∑ x_2, q x_1 x_2 x
    simp only [Pi.add_apply,K,kinetic]; /-> ⊢ (∑ i, At e (x i)) * f x ^ 2 ≤ ∑ x_1, ∑ x_2, (fderiv ℝ f x) (Pi.single x_1 (EuclideanSpace.single x_2 1)) ^ 2 / (2 * 1) + Re x * f x ^ 2 + … + ∑ i, ∑ i_1, q i i_1 x -/ linarith
  --> ⊢ ∫ (x : X), (((fun x => K f x + Re x * f x ^ 2) + fun x => (8 * 6.1552 + 3.587 ^ 2 / 2) * f x ^ 2) + fun a => ∑ i, ∑ i_1, q i i_1 a) x = …
  · rw [integral_add' (I.add n) a2,integral_add' I n,integral_const_mul,H.2.2.2,integral_finset_sum _ fun i _=>a1 i]
    --> ⊢ (∫ (a : Fin 8 → Space), K f a + Re a * f a ^ 2) + (8 * 6.1552 + 3.587 ^ 2 / 2) * 1 + ∑ i, ∫ (a : X), ∑ i_1, q i i_1 a ∂volume = …
    simp [integral_finset_sum _ fun k _=>a _ k,b]
 have N (c:Space) : ∀ᵐx:X,∀i,0<sr 0 (x i-c) := ae_all_iff.2 fun i=>by
  --> c : Space;  i : Fin 8  ⊢ ∀ᵐ (a : X), 0 < sr 0 (a i - c)
  filter_upwards [show ∀ᵐx:X,x i≠c from Measure.ae_eval_ne (fun _:Fin 8=>(volume:Measure Space)) i c] with x h
  --> x : X;  h : x i ≠ c  ⊢ 0 < sr 0 (x i - c)
  simpa [sr,sub_eq_zero] using h
 have P : ∀ᶠe:ℝ in nhdsWithin 0 (Set.Ioi 0),0<e := self_mem_nhdsWithin
 have T := tendsto_integral_filter_of_dominated_convergence (f:=fun x:X=>(∑i,At 0 (x i))*f x^2) _ (P.mono fun e h=>(J h).1) (P.mono fun e h=>by
  --> e : ℝ;  h : 0 < e  ⊢ ∀ᵐ (a : X), ‖(∑ i, At e (a i)) * f a ^ 2‖ ≤ (∑ i, At 0 (a i)) * f a ^ 2
  filter_upwards [N cL,N cB,N cH] with x a b c
  --> x : X;  a : ∀ (i : Fin 8), 0 < sr 0 (x i - cL);  b : ∀ (i : Fin 8), 0 < sr 0 (x i - cB)
  --> c : ∀ (i : Fin 8), 0 < sr 0 (x i - cH)  ⊢ ‖(∑ i, At e (x i)) * f x ^ 2‖ ≤ (∑ i, At 0 (x i)) * f x ^ 2
  rw [Real.norm_of_nonneg (by unfold At sr; /-> ⊢ 0 ≤ (∑ i, (3 / √(‖x i - cL‖ ^ 2 + e) + 4 / √(‖x i - cB‖ ^ 2 + e) + 1 / √(‖x i - cH‖ ^ 2 + e))) * f x ^ 2 -/ positivity)]
  --> ⊢ (∑ i, At e (x i)) * f x ^ 2 ≤ (∑ i, At 0 (x i)) * f x ^ 2
  show _≤(∑i,At 0 (x i))*f x^2
  gcongr with i
  --> i : Fin 8;  a✝ : i ∈ Finset.univ  ⊢ At e (x i) ≤ At 0 (x i)
  specialize a i; specialize b i; specialize c i
  --> c : 0 < sr 0 (x i - cH);  b : 0 < sr 0 (x i - cB);  a : 0 < sr 0 (x i - cL)
  unfold At sr at *; gcongr) (ia H) (by
  --> ⊢ ∀ᵐ (a : X), Filter.Tendsto (fun n => (∑ i, At n (a i)) * f a ^ 2) (nhdsWithin 0 (Set.Ioi 0)) (nhds ((∑ i, At 0 (a i)) * f a ^ 2))
  filter_upwards [N cL,N cB,N cH] with x a b c
  --> x : X;  a : ∀ (i : Fin 8), 0 < sr 0 (x i - cL);  b : ∀ (i : Fin 8), 0 < sr 0 (x i - cB)
  --> c : ∀ (i : Fin 8), 0 < sr 0 (x i - cH)
  --> ⊢ Filter.Tendsto (fun n => (∑ i, At n (x i)) * f x ^ 2) (nhdsWithin 0 (Set.Ioi 0)) (nhds ((∑ i, At 0 (x i)) * f x ^ 2))
  have t (z:ℝ) {y} (h:0<sr 0 y) : ContinuousAt (fun e=>z/sr e y) 0 := continuousAt_const.div (by unfold sr; fun_prop) h.ne'
  exact ((tendsto_finset_sum _ fun i _=>(((t 3 (a i)).add (t 4 (b i))).add (t 1 (c i))).tendsto).mul_const _).mono_left nhdsWithin_le_nhds)
 --> T : Filter.Tendsto (fun n => ∫ (a : X), (∑ i, At n (a i)) * f a ^ 2) (nhdsWithin 0 (Set.Ioi 0)) (nhds (∫ (a : X), (∑ i, At 0 (a i)) * f a ^ 2))
 have := le_of_tendsto T (P.mono fun e h=>B h)
 --> this : ∫ (a : X), (∑ i, At 0 (a i)) * f a ^ 2 ≤ (∫ (x : Fin 8 → Space), K f x + Re x * f x ^ 2) + (8 * 6.1552 + 3.587 ^ 2 / 2)
 linarith [nr.1]
lemma scale {t:ℝ} (h:0<t) : ∃g,Mo.IsState g ∧ (∫x,K g x+Re x*g x^2)=t*∫x,t*K f x+Re x*f x^2 := by
 have S (g:X→ℝ) : ∫x,t^24*g (t•x)=∫x,g x := by
  rw [integral_const_mul,Measure.integral_comp_smul_of_nonneg volume g t (hR:=h.le)]
  --> ⊢ t ^ 24 * (t ^ Module.finrank ℝ X)⁻¹ • ∫ (x : X), g x = ∫ (x : X), g x
  simp [Module.finrank_pi_fintype,h.ne']
 refine ⟨fun x=>t^12*f (t•x),⟨contDiff_const.mul (H.1.comp (contDiff_const_smul t)),(H.2.1.comp_smul h.ne').mul_left,fun i j a b x=>?_,?_⟩,?_⟩
 --> i j : Fin 8;  a : i ≠ j;  b : ↑i < 4 ↔ ↑j < 4;  x : Fin 8 → Space
 --> ⊢ (fun x => t ^ 12 * f (t • x)) (x ∘ ⇑(Equiv.swap i j)) = -(fun x => t ^ 12 * f (t • x)) x
 · exact (congrArg (t^12*·) (H.2.2.1 i j a b (t•x))).trans (mul_neg _ _)
 --> ⊢ ∫ (x : Fin 8 → Space), (fun x => t ^ 12 * f (t • x)) x ^ 2 = 1
 · rw [←H.2.2.2,←S (fun x=>f x^2)]; congr 1; ext x; /-> x : Fin 8 → Space  ⊢ (fun x => t ^ 12 * f (t • x)) x ^ 2 = t ^ 24 * f (t • x) ^ 2 -/ ring
 --> ⊢ ∫ (x : Fin 8 → Space), K (fun x => t ^ 12 * f (t • x)) x + Re x * (fun x => t ^ 12 * f (t • x)) x ^ 2 = …
 rw [←integral_const_mul]; refine Eq.trans ?_ (S _); congr 1; ext x
 --> x : Fin 8 → Space  ⊢ … = t ^ 24 * (t * (t * K f (t • x) + Re (t • x) * f (t • x) ^ 2))
 have d (v) : fderiv ℝ (fun x=>t^12*f (t•x)) x v=t^13*fderiv ℝ f (t•x) v := by
  have : HasFDerivAt (𝕜:=ℝ) (fun x=>t^12*f (t•x)) _ x := ((H.1.differentiable (by simp) (t•x)).hasFDerivAt.comp x ((hasFDerivAt_id x).const_smul t)).const_mul (t^12)
  rw [this.fderiv]; simp; /-> ⊢ t ^ 12 * (t * (fderiv ℝ f (t • x)) v) = t ^ 13 * (fderiv ℝ f (t • x)) v -/ ring
 have r : Re (t•x)=Re x/t := by
  simp only [Re,Finset.sum_div,Pi.smul_apply,←smul_sub,norm_smul,Real.norm_of_nonneg h.le,div_div,mul_comm]
 simp only [K,kinetic,d,r,mul_pow,←Finset.sum_div,←Finset.mul_sum]
 --> ⊢ ((t ^ 13) ^ 2 * ∑ i, ∑ i_1, (fderiv ℝ f (t • x)) (Pi.single i (EuclideanSpace.single i_1 1)) ^ 2) / (2 * 1) + Re x * ((t ^ 12) ^ 2 * f (t • x) ^ 2) = t ^ 24 * (t * (t * ((∑ i, ∑ i_1, (fderiv ℝ f (t • x)) (Pi.single i (EuclideanSpace.single i_1 1)) ^ 2) / (2 * 1)) + Re x / t * f (t • x) ^ 2))
 field_simp
lemma upp : ∃g,Mo.IsState g ∧ Mo.energy g<3.9394 := by
 obtain h|⟨I,-⟩ := alt H
 --> h : Mo.energy f = 0
 · exact ⟨f,H,by linarith⟩
 --> I : Integrable (fun x => K f x + Re x * f x ^ 2) volume
 obtain ⟨s,s0,hs⟩ := exists_pos_mul_lt (sub_pos.2 nr.2) (∫x,K f x+Re x*f x^2)
 --> s : ℝ;  s0 : 0 < s;  hs : (∫ (x : Fin 8 → Space), K f x + Re x * f x ^ 2) * s < 3.9394 - NR
 obtain ⟨t,h,a,b⟩ : ∃t:ℝ,0<t ∧ t≤ s ∧ t≤1 := ⟨min s 1,by positivity,by simp,by simp⟩
 obtain ⟨g,G,e⟩ := scale H h
 --> g : (Fin 8 → Space) → ℝ;  G : Mo.IsState g
 --> e : ∫ (x : Fin 8 → Space), K g x + Re x * g x ^ 2 = t * ∫ (x : Fin 8 → Space), t * K f x + Re x * f x ^ 2
 refine ⟨g,G,?_⟩
 --> ⊢ Mo.energy g < 3.9394
 obtain h|⟨-,E⟩ := alt G
 --> h : Mo.energy g = 0
 · linarith
 --> E : Mo.energy g = (∫ (x : Fin 8 → Space), K g x + Re x * g x ^ 2) + (NR - ∫ (x : X), (∑ i, At 0 (x i)) * g x ^ 2)
 have k (x) : 0≤K f x := by unfold K kinetic; /-> ⊢ 0 ≤ ∑ i, ∑ k, (fderiv ℝ f x) (Pi.single i (EuclideanSpace.single k 1)) ^ 2 / (2 * (fun x => 1) i) -/ positivity
 have p (x) : 0≤t*K f x+Re x*f x^2 := by have := k x; unfold Re; /-> this : 0 ≤ K f x  ⊢ 0 ≤ t * K f x + (∑ i, ∑ j < i, 1 / ‖x i - x j‖) * f x ^ 2 -/ positivity
 have m := integral_mono_of_nonneg (.of_forall p) I (.of_forall fun x=>by dsimp only; /-> x : Fin 8 → Space  ⊢ t * K f x + Re x * f x ^ 2 ≤ K f x + Re x * f x ^ 2 -/ nlinarith [k x])
 --> m : ∫ (a : Fin 8 → Space), t * K f a + Re a * f a ^ 2 ≤ ∫ (a : Fin 8 → Space), K f a + Re a * f a ^ 2
 have z : 0≤∫x:X,(∑i,At 0 (x i))*g x^2 := by unfold At sr; /-> ⊢ 0 ≤ ∫ (x : X), (∑ i, (3 / √(‖x i - cL‖ ^ 2 + 0) + 4 / √(‖x i - cB‖ ^ 2 + 0) + 1 / √(‖x i - cH‖ ^ 2 + 0))) * g x ^ 2 -/ positivity
 linarith [mul_le_mul a m (integral_nonneg p) s0.le]
end
theorem main : Facts → Claim (-51.7356) ∧ ¬Claim (3.9394) := by
 intro F
 --> F : Facts
 have b : ∀e∈Mo.energy '' {f|Mo.IsState f},-51.7356≤e := by rintro _ ⟨f,h,rfl⟩; /-> f : (Fin 8 → Space) → ℝ;  h : f ∈ {f | Mo.IsState f}  ⊢ -51.7356 ≤ Mo.energy f -/ exact low h F
 unfold Claim quantity Particles.groundEnergy
 --> ⊢ -51.7356 ≤ sInf ((molecule 8 4 nuclei).energy '' {ψ | (molecule 8 4 nuclei).IsState ψ}) ∧ ¬3.9394 ≤ sInf ((molecule 8 4 nuclei).energy '' {ψ | (molecule 8 4 nuclei).IsState ψ})
 rcases (Mo.energy '' {f|Mo.IsState f}).eq_empty_or_nonempty with h|h
 --> h : Mo.energy '' {f | Mo.IsState f} = ∅
 · rw [h]; /-> ⊢ -51.7356 ≤ sInf ∅ ∧ ¬3.9394 ≤ sInf ∅ -/ norm_num
 --> h : (Mo.energy '' {f | Mo.IsState f}).Nonempty
 refine ⟨le_csInf h b,?_⟩
 --> ⊢ ¬3.9394 ≤ sInf ((molecule 8 4 nuclei).energy '' {ψ | (molecule 8 4 nuclei).IsState ψ})
 obtain ⟨_,f,H,-⟩ := h
 --> w✝ : ℝ;  f : (Fin 8 → Space) → ℝ;  H : f ∈ {f | Mo.IsState f}
 obtain ⟨g,G,l⟩ := upp H
 --> g : (Fin 8 → Space) → ℝ;  G : Mo.IsState g;  l : Mo.energy g < 3.9394
 exact not_le.2 ((csInf_le ⟨_,b⟩ ⟨g,G,rfl⟩).trans_lt l)
end
```
